# Energy of the cluster Be₂H₆²⁺: bounds proved in Lean

## Problem

I want rigorous lower and upper bounds on the ground-state energy of the cluster Be₂H₆²⁺, in hartree. It has 12 electrons, whose total spin is free. The Hamiltonian is the nonrelativistic Coulomb one, with fixed point nuclei, and the energy includes their repulsion. The Lean file below gives their positions in bohr.

## Result

The exact value is between -353.15 and 21.36.

## The claim in Lean 4

```lean
import Mathlib

open MeasureTheory

abbrev Space := EuclideanSpace ℝ (Fin 3)

/-- `N` quantum particles: their masses, their potential energy, and a condition on their wave function. -/
structure Particles (N : ℕ) where
  mass : Fin N → ℝ
  potential : (Fin N → Space) → ℝ
  Allowed : ((Fin N → Space) → ℝ) → Prop

def Particles.IsState {N : ℕ} (S : Particles N) (ψ : (Fin N → Space) → ℝ) : Prop :=
  ContDiff ℝ (⊤ : ℕ∞) ψ ∧ HasCompactSupport ψ ∧ S.Allowed ψ ∧ ∫ x, ψ x ^ 2 = 1

noncomputable def kinetic {N : ℕ} (mass : Fin N → ℝ) (ψ : (Fin N → Space) → ℝ)
    (x : Fin N → Space) : ℝ :=
  ∑ i, ∑ k, fderiv ℝ ψ x (Pi.single i (EuclideanSpace.single k 1)) ^ 2 / (2 * mass i)

noncomputable def Particles.energy {N : ℕ} (S : Particles N) (ψ : (Fin N → Space) → ℝ) : ℝ :=
  ∫ x, (kinetic S.mass ψ x + S.potential x * ψ x ^ 2)

noncomputable def Particles.groundEnergy {N : ℕ} (S : Particles N) : ℝ :=
  sInf (S.energy '' {ψ | S.IsState ψ})

/-- The Pauli principle for electrons, of which the first `up` have spin up and the rest spin down. -/
def Pauli {N : ℕ} (up : ℕ) (ψ : (Fin N → Space) → ℝ) : Prop :=
  ∀ i j : Fin N, i ≠ j → (i.val < up ↔ j.val < up) → ∀ x, ψ (x ∘ Equiv.swap i j) = -ψ x

/-- The Coulomb energy of electrons at `x`, among nuclei given as (charge, position). -/
noncomputable def coulomb {N : ℕ} (nuclei : List (ℝ × Space)) (x : Fin N → Space) : ℝ :=
  ∑ i, ((∑ j ∈ Finset.Iio i, 1 / ‖x i - x j‖) - (nuclei.map fun n => n.1 / ‖x i - n.2‖).sum)

/-- The Coulomb repulsion of the nuclei, with each pair counted once. -/
noncomputable def nuclearRepulsion : List (ℝ × Space) → ℝ
  | [] => 0
  | n :: rest => (rest.map fun m => n.1 * m.1 / ‖n.2 - m.2‖).sum + nuclearRepulsion rest

/-- `N` electrons, `up` of them with spin up, among fixed nuclei. -/
noncomputable def molecule (N up : ℕ) (nuclei : List (ℝ × Space)) : Particles N where
  mass _ := 1
  potential x := coulomb nuclei x + nuclearRepulsion nuclei
  Allowed := Pauli up

/-- The same particles, with a further condition on their wave function. -/
def Particles.restrict {N : ℕ} (S : Particles N) (P : ((Fin N → Space) → ℝ) → Prop) : Particles N :=
  { S with Allowed := fun ψ => S.Allowed ψ ∧ P ψ }

/-- The same particles, with `V` added to their potential energy. -/
def Particles.perturb {N : ℕ} (S : Particles N) (V : (Fin N → Space) → ℝ) : Particles N :=
  { S with potential := fun x => S.potential x + V x }

/-- The energy levels, by the min-max principle. They are counted from 0, with multiplicity. -/
noncomputable def Particles.level {N : ℕ} (S : Particles N) (k : ℕ) : ℝ :=
  sInf {E | ∃ ψ : Fin (k + 1) → (Fin N → Space) → ℝ, ∀ c : Fin (k + 1) → ℝ, ∑ a, c a ^ 2 = 1 →
    S.IsState (∑ a, c a • ψ a) ∧ S.energy (∑ a, c a • ψ a) ≤ E}

noncomputable def mean {N : ℕ} (f ψ : (Fin N → Space) → ℝ) : ℝ :=
  ∫ x, f x * ψ x ^ 2

/-- The value of `A` in the ground state, or its least value if there are several: the lower limit of
`A ψ` as the energy of `ψ` tends to the lowest. -/
noncomputable def Particles.groundValue {N : ℕ} (S : Particles N) (A : ((Fin N → Space) → ℝ) → ℝ) : ℝ :=
  sSup {a | ∃ ε > 0, ∀ ψ, S.IsState ψ → S.energy ψ ≤ S.groundEnergy + ε → a ≤ A ψ}

noncomputable def nuclei : List (ℝ × Space) :=
  [(4, !₂[0, 0, 1.865]), (4, !₂[0, 0, -1.864]), (1, !₂[0.015, -2.027, 0.002]),
   (1, !₂[0.052, 0.751, -4.795]), (1, !₂[-0.011, 0.753, 4.792]), (1, !₂[-0.015, 2.027, 0.002]),
   (1, !₂[0.011, -0.753, 4.792]), (1, !₂[-0.052, -0.751, -4.795])]

noncomputable def quantity : ℝ :=
  (molecule 12 6 nuclei).groundEnergy

def Claim (bound : ℝ) : Prop :=
  bound ≤ quantity
```

## Numerical facts

These assertions were checked in ball arithmetic. The proof assumes them, as the proposition `Facts` about exact real numbers, with their definitions in the namespace `Numerics`. A body of `...` stands for an array in the certificate.

```python
assert 21.25<=16/sqrt(13.905441)+4/sqrt(7.579723)+4/sqrt(7.590910)+4/sqrt(44.922305)+4/sqrt(9.157466)+1/sqrt(30.729862)+4/sqrt(9.134459)+4/sqrt(44.869466)+1/sqrt(30.673176)+1/sqrt(91.914542)+4/sqrt(7.579723)+4/sqrt(7.590910)+1/sqrt(16.435816)+1/sqrt(24.643874)+1/sqrt(24.567192)+4/sqrt(9.134459)+4/sqrt(44.869466)+1/sqrt(24.567192)+1/sqrt(94.174266)+1/sqrt(2.268520)+1/sqrt(30.673176)+4/sqrt(44.922305)+4/sqrt(9.157466)+1/sqrt(24.643874)+1/sqrt(2.266820)+1/sqrt(94.174266)+1/sqrt(30.729862)+1/sqrt(91.914542)
assert 16/sqrt(13.905441)+4/sqrt(7.579723)+4/sqrt(7.590910)+4/sqrt(44.922305)+4/sqrt(9.157466)+1/sqrt(30.729862)+4/sqrt(9.134459)+4/sqrt(44.869466)+1/sqrt(30.673176)+1/sqrt(91.914542)+4/sqrt(7.579723)+4/sqrt(7.590910)+1/sqrt(16.435816)+1/sqrt(24.643874)+1/sqrt(24.567192)+4/sqrt(9.134459)+4/sqrt(44.869466)+1/sqrt(24.567192)+1/sqrt(94.174266)+1/sqrt(2.268520)+1/sqrt(30.673176)+4/sqrt(44.922305)+4/sqrt(9.157466)+1/sqrt(24.643874)+1/sqrt(2.266820)+1/sqrt(94.174266)+1/sqrt(30.729862)+1/sqrt(91.914542)<=21.35
```

## Proof

Comments that start with `-->` or `/->` are Lean's own output: what is new in the first goal and its hypotheses before the next tactic, apart from very long entries. In them, … is a subterm that hasn't changed since that goal or hypothesis was last shown.

```lean
noncomputable section
open Finset Filter Topology
set_option maxHeartbeats 2000000
def P : Fin 8 → Space := ![!₂[0, 0, 1.865],!₂[0, 0, -1.864],!₂[0.015, -2.027, 0.002],!₂[0.052, 0.751, -4.795],!₂[-0.011, 0.753, 4.792],!₂[-0.015, 2.027, 0.002],!₂[0.011, -0.753, 4.792],!₂[-0.052, -0.751, -4.795]]
def Z : Fin 8 → ℝ := ![4,4,1,1,1,1,1,1]
lemma zp (a) : 0≤Z a := by fin_cases a <;> simp [Z]
def g (r:ℝ) := 1/(1+r)
lemma gm (a b:ℝ) (h:0≤a) (k:a≤b) : g b≤g a := by unfold g; /-> ⊢ 1 / (1 + b) ≤ 1 / (1 + a) -/ gcongr
lemma pair (l a b d:ℝ) (h:0≤l) (ha:l≤a) (hb:l≤b) (hd:l≤d) (t:d≤a+b) : g a+g b≤g l+g (d-l) := by
 have := gm (d-l) (a+b-l) (by linarith) (by linarith)
 --> this : g (a + b - l) ≤ g (d - l)
 obtain ⟨u,hu,rfl⟩ := exists_nonneg_add_of_le ha
 --> u : ℝ;  hu : 0 ≤ u;  ha : l ≤ l + u;  t : d ≤ l + u + b;  this : g (l + u + b - l) ≤ g (d - l)
 --> ⊢ g (l + u) + g b ≤ g l + g (d - l)
 obtain ⟨v,hv,rfl⟩ := exists_nonneg_add_of_le hb
 --> v : ℝ;  hv : 0 ≤ v;  hb : l ≤ l + v;  t : d ≤ l + u + (l + v)
 --> this : g (l + u + (l + v) - l) ≤ g (d - l)  ⊢ g (l + u) + g (l + v) ≤ g l + g (d - l)
 rw [show l+u+(l+v)-l=l+u+v by ring] at this
 --> this : g (l + u + v) ≤ g (d - l)
 have e : g l+g (l+u+v)-g (l+u)-g (l+v)=u*v*(2+2*l+u+v)*g l*g (l+u+v)*g (l+u)*g (l+v) := by unfold g; field_simp; /-> ⊢ ((1 + (l + u + v) + (1 + l)) * (1 + (l + u)) - (1 + l) * (1 + (l + u + v))) * (1 + (l + v)) - (1 + l) * (1 + (l + u + v)) * (1 + (l + u)) = u * v * ((1 + l) * 2 + u + v) -/ ring
 have : 0≤g l+g (l+u+v)-g (l+u)-g (l+v) := by rw [e]; unfold g; /-> ⊢ 0 ≤ u * v * (2 + 2 * l + u + v) * (1 / (1 + l)) * (1 / (1 + (l + u + v))) * (1 / (1 + (l + u))) * (1 / (1 + (l + v))) -/ positivity
 linarith
lemma tri (y a b:Space) (d:ℝ) (h:d^2≤∑ k,(a k-b k)^2) : d≤‖y-a‖+‖y-b‖ := by
 have : d≤dist a b := by
  rw [EuclideanSpace.dist_eq]; apply Real.le_sqrt_of_sq_le; simpa [Real.dist_eq] using h
 simpa only [dist_eq_norm] using this.trans (dist_triangle_left a b y)
lemma geo (y:Space) : ∑ a,Z a*g ‖y-P a‖≤6.54 := by
 suffices 4*g ‖y-P 0‖+4*g ‖y-P 1‖+g ‖y-P 2‖+g ‖y-P 3‖+g ‖y-P 4‖+g ‖y-P 5‖+g ‖y-P 6‖+g ‖y-P 7‖≤6.54 by simpa [Fin.sum_univ_eight,Z] using this
 have t01 := tri y (P 0) (P 1) 3.72 (by simp [P,Fin.sum_univ_three]; /-> ⊢ 3.72 ^ 2 ≤ (1.865 + 1.864) ^ 2 -/ norm_num)
 --> t01 : 3.72 ≤ ‖y - P 0‖ + ‖y - P 1‖
 have t02 := tri y (P 0) (P 2) 2.75 (by simp [P,Fin.sum_univ_three]; /-> ⊢ 2.75 ^ 2 ≤ 15e-3 ^ 2 + 2.027 ^ 2 + (1.865 - 2e-3) ^ 2 -/ norm_num)
 --> t02 : 2.75 ≤ ‖y - P 0‖ + ‖y - P 2‖
 have t03 := tri y (P 0) (P 3) 6.7 (by simp [P,Fin.sum_univ_three]; /-> ⊢ 6.7 ^ 2 ≤ 52e-3 ^ 2 + 0.751 ^ 2 + (1.865 + 4.795) ^ 2 -/ norm_num)
 --> t03 : 6.7 ≤ ‖y - P 0‖ + ‖y - P 3‖
 have t04 := tri y (P 0) (P 4) 3.02 (by simp [P,Fin.sum_univ_three]; /-> ⊢ 3.02 ^ 2 ≤ 11e-3 ^ 2 + 0.753 ^ 2 + (1.865 - 4.792) ^ 2 -/ norm_num)
 --> t04 : 3.02 ≤ ‖y - P 0‖ + ‖y - P 4‖
 have t05 := tri y (P 0) (P 5) 2.75 (by simp [P,Fin.sum_univ_three]; norm_num)
 --> t05 : 2.75 ≤ ‖y - P 0‖ + ‖y - P 5‖
 have t06 := tri y (P 0) (P 6) 3.02 (by simp [P,Fin.sum_univ_three]; norm_num)
 --> t06 : 3.02 ≤ ‖y - P 0‖ + ‖y - P 6‖
 have t07 := tri y (P 0) (P 7) 6.7 (by simp [P,Fin.sum_univ_three]; norm_num)
 --> t07 : 6.7 ≤ ‖y - P 0‖ + ‖y - P 7‖
 have t12 := tri y (P 1) (P 2) 2.75 (by simp [P,Fin.sum_univ_three]; /-> ⊢ 2.75 ^ 2 ≤ 15e-3 ^ 2 + 2.027 ^ 2 + (-1.864 - 2e-3) ^ 2 -/ norm_num)
 --> t12 : 2.75 ≤ ‖y - P 1‖ + ‖y - P 2‖
 have t13 := tri y (P 1) (P 3) 3.02 (by simp [P,Fin.sum_univ_three]; /-> ⊢ 3.02 ^ 2 ≤ 52e-3 ^ 2 + 0.751 ^ 2 + (-1.864 + 4.795) ^ 2 -/ norm_num)
 --> t13 : 3.02 ≤ ‖y - P 1‖ + ‖y - P 3‖
 have t14 := tri y (P 1) (P 4) 6.69 (by simp [P,Fin.sum_univ_three]; /-> ⊢ 6.69 ^ 2 ≤ 11e-3 ^ 2 + 0.753 ^ 2 + (-1.864 - 4.792) ^ 2 -/ norm_num)
 --> t14 : 6.69 ≤ ‖y - P 1‖ + ‖y - P 4‖
 have t15 := tri y (P 1) (P 5) 2.75 (by simp [P,Fin.sum_univ_three]; norm_num)
 --> t15 : 2.75 ≤ ‖y - P 1‖ + ‖y - P 5‖
 have t16 := tri y (P 1) (P 6) 6.69 (by simp [P,Fin.sum_univ_three]; norm_num)
 --> t16 : 6.69 ≤ ‖y - P 1‖ + ‖y - P 6‖
 have t17 := tri y (P 1) (P 7) 3.02 (by simp [P,Fin.sum_univ_three]; norm_num)
 --> t17 : 3.02 ≤ ‖y - P 1‖ + ‖y - P 7‖
 have t25 := tri y (P 2) (P 5) 4.05 (by simp [P,Fin.sum_univ_three]; /-> ⊢ 4.05 ^ 2 ≤ (15e-3 + 15e-3) ^ 2 + (-2.027 - 2.027) ^ 2 -/ norm_num)
 --> t25 : 4.05 ≤ ‖y - P 2‖ + ‖y - P 5‖
 have t36 := tri y (P 3) (P 6) 9.7 (by simp [P,Fin.sum_univ_three]; /-> ⊢ 9.7 ^ 2 ≤ (52e-3 - 11e-3) ^ 2 + (0.751 + 0.753) ^ 2 + (-4.795 - 4.792) ^ 2 -/ norm_num)
 --> t36 : 9.7 ≤ ‖y - P 3‖ + ‖y - P 6‖
 have t47 := tri y (P 4) (P 7) 9.7 (by simp [P,Fin.sum_univ_three]; /-> ⊢ 9.7 ^ 2 ≤ (-11e-3 + 52e-3) ^ 2 + (0.753 + 0.751) ^ 2 + (4.792 + 4.795) ^ 2 -/ norm_num)
 --> t47 : 9.7 ≤ ‖y - P 4‖ + ‖y - P 7‖
 have n0 := norm_nonneg (y-P 0)
 --> n0 : 0 ≤ ‖y - P 0‖
 have n1 := norm_nonneg (y-P 1)
 --> n1 : 0 ≤ ‖y - P 1‖
 have n2 := norm_nonneg (y-P 2)
 --> n2 : 0 ≤ ‖y - P 2‖
 have n3 := norm_nonneg (y-P 3)
 --> n3 : 0 ≤ ‖y - P 3‖
 have n4 := norm_nonneg (y-P 4)
 --> n4 : 0 ≤ ‖y - P 4‖
 have n5 := norm_nonneg (y-P 5)
 --> n5 : 0 ≤ ‖y - P 5‖
 have n6 := norm_nonneg (y-P 6)
 --> n6 : 0 ≤ ‖y - P 6‖
 have n7 := norm_nonneg (y-P 7)
 --> n7 : 0 ≤ ‖y - P 7‖
 have p0 := pair 0 _ _ _ le_rfl n0 n1 (by norm_num) t01
 --> p0 : g ‖y - P 0‖ + g ‖y - P 1‖ ≤ g 0 + g (3.72 - 0)
 have p2 := pair 0 _ _ _ le_rfl n2 n5 (by norm_num) t25
 --> p2 : g ‖y - P 2‖ + g ‖y - P 5‖ ≤ g 0 + g (4.05 - 0)
 have p3 := pair 0 _ _ _ le_rfl n3 n6 (by norm_num) t36
 --> p3 : g ‖y - P 3‖ + g ‖y - P 6‖ ≤ g 0 + g (9.7 - 0)
 have p4 := pair 0 _ _ _ le_rfl n4 n7 (by norm_num) t47
 --> p4 : g ‖y - P 4‖ + g ‖y - P 7‖ ≤ g 0 + g (9.7 - 0)
 rcases le_total ‖y-P 0‖ 0.98 with c0|c0
 --> c0 : ‖y - P 0‖ ≤ 0.98
 ·
   have u2 := gm (2.75-0.98) ‖y-P 2‖ (by norm_num) (by linarith only [c0,t02])
   --> u2 : g ‖y - P 2‖ ≤ g (2.75 - 0.98)
   have u3 := gm (6.7-0.98) ‖y-P 3‖ (by norm_num) (by linarith only [c0,t03])
   --> u3 : g ‖y - P 3‖ ≤ g (6.7 - 0.98)
   have u4 := gm (3.02-0.98) ‖y-P 4‖ (by norm_num) (by linarith only [c0,t04])
   --> u4 : g ‖y - P 4‖ ≤ g (3.02 - 0.98)
   have u5 := gm (2.75-0.98) ‖y-P 5‖ (by norm_num) (by linarith only [c0,t05])
   --> u5 : g ‖y - P 5‖ ≤ g (2.75 - 0.98)
   have u6 := gm (3.02-0.98) ‖y-P 6‖ (by norm_num) (by linarith only [c0,t06])
   --> u6 : g ‖y - P 6‖ ≤ g (3.02 - 0.98)
   have u7 := gm (6.7-0.98) ‖y-P 7‖ (by norm_num) (by linarith only [c0,t07])
   --> u7 : g ‖y - P 7‖ ≤ g (6.7 - 0.98)
   unfold g at *
   --> p0 : 1 / (1 + ‖y - P 0‖) + 1 / (1 + ‖y - P 1‖) ≤ 1 / (1 + 0) + 1 / (1 + (3.72 - 0))
   --> p2 : 1 / (1 + ‖y - P 2‖) + 1 / (1 + ‖y - P 5‖) ≤ 1 / (1 + 0) + 1 / (1 + (4.05 - 0))
   --> p3 : 1 / (1 + ‖y - P 3‖) + 1 / (1 + ‖y - P 6‖) ≤ 1 / (1 + 0) + 1 / (1 + (9.7 - 0))
   --> p4 : 1 / (1 + ‖y - P 4‖) + 1 / (1 + ‖y - P 7‖) ≤ 1 / (1 + 0) + 1 / (1 + (9.7 - 0))
   --> u2 : 1 / (1 + ‖y - P 2‖) ≤ 1 / (1 + (2.75 - 0.98));  u3 : 1 / (1 + ‖y - P 3‖) ≤ 1 / (1 + (6.7 - 0.98))
   --> u4 : 1 / (1 + ‖y - P 4‖) ≤ 1 / (1 + (3.02 - 0.98))
   --> u5 : 1 / (1 + ‖y - P 5‖) ≤ 1 / (1 + (2.75 - 0.98))
   --> u6 : 1 / (1 + ‖y - P 6‖) ≤ 1 / (1 + (3.02 - 0.98));  u7 : 1 / (1 + ‖y - P 7‖) ≤ 1 / (1 + (6.7 - 0.98))
   --> ⊢ 4 * (1 / (1 + ‖y - P 0‖)) + 4 * (1 / (1 + ‖y - P 1‖)) + 1 / (1 + ‖y - P 2‖) + 1 / (1 + ‖y - P 3‖) + 1 / (1 + ‖y - P 4‖) + 1 / (1 + ‖y - P 5‖) + 1 / (1 + ‖y - P 6‖) + 1 / (1 + ‖y - P 7‖) ≤ 6.54
   linarith only [p0,u2,u3,u4,u5,u6,u7]
 --> c0 : 0.98 ≤ ‖y - P 0‖
 rcases le_total ‖y-P 1‖ 0.98 with c1|c1
 --> c1 : ‖y - P 1‖ ≤ 0.98
 ·
   have u2 := gm (2.75-0.98) ‖y-P 2‖ (by norm_num) (by linarith only [c1,t12])
   --> u2 : g ‖y - P 2‖ ≤ g (2.75 - 0.98)
   have u3 := gm (3.02-0.98) ‖y-P 3‖ (by norm_num) (by linarith only [c1,t13])
   --> u3 : g ‖y - P 3‖ ≤ g (3.02 - 0.98)
   have u4 := gm (6.69-0.98) ‖y-P 4‖ (by norm_num) (by linarith only [c1,t14])
   --> u4 : g ‖y - P 4‖ ≤ g (6.69 - 0.98)
   have u5 := gm (2.75-0.98) ‖y-P 5‖ (by norm_num) (by linarith only [c1,t15])
   --> u5 : g ‖y - P 5‖ ≤ g (2.75 - 0.98)
   have u6 := gm (6.69-0.98) ‖y-P 6‖ (by norm_num) (by linarith only [c1,t16])
   --> u6 : g ‖y - P 6‖ ≤ g (6.69 - 0.98)
   have u7 := gm (3.02-0.98) ‖y-P 7‖ (by norm_num) (by linarith only [c1,t17])
   --> u7 : g ‖y - P 7‖ ≤ g (3.02 - 0.98)
   unfold g at *
   --> p0 : 1 / (1 + ‖y - P 0‖) + 1 / (1 + ‖y - P 1‖) ≤ 1 / (1 + 0) + 1 / (1 + (3.72 - 0))
   --> p2 : 1 / (1 + ‖y - P 2‖) + 1 / (1 + ‖y - P 5‖) ≤ 1 / (1 + 0) + 1 / (1 + (4.05 - 0))
   --> p3 : 1 / (1 + ‖y - P 3‖) + 1 / (1 + ‖y - P 6‖) ≤ 1 / (1 + 0) + 1 / (1 + (9.7 - 0))
   --> p4 : 1 / (1 + ‖y - P 4‖) + 1 / (1 + ‖y - P 7‖) ≤ 1 / (1 + 0) + 1 / (1 + (9.7 - 0))
   --> u2 : 1 / (1 + ‖y - P 2‖) ≤ 1 / (1 + (2.75 - 0.98))
   --> u3 : 1 / (1 + ‖y - P 3‖) ≤ 1 / (1 + (3.02 - 0.98))
   --> u4 : 1 / (1 + ‖y - P 4‖) ≤ 1 / (1 + (6.69 - 0.98))
   --> u5 : 1 / (1 + ‖y - P 5‖) ≤ 1 / (1 + (2.75 - 0.98))
   --> u6 : 1 / (1 + ‖y - P 6‖) ≤ 1 / (1 + (6.69 - 0.98))
   --> u7 : 1 / (1 + ‖y - P 7‖) ≤ 1 / (1 + (3.02 - 0.98))
   --> ⊢ 4 * (1 / (1 + ‖y - P 0‖)) + 4 * (1 / (1 + ‖y - P 1‖)) + 1 / (1 + ‖y - P 2‖) + 1 / (1 + ‖y - P 3‖) + 1 / (1 + ‖y - P 4‖) + 1 / (1 + ‖y - P 5‖) + 1 / (1 + ‖y - P 6‖) + 1 / (1 + ‖y - P 7‖) ≤ 6.54
   linarith only [p0,u2,u3,u4,u5,u6,u7]
 --> c1 : 0.98 ≤ ‖y - P 1‖
 have u := pair 0.98 _ _ _ (by norm_num) c0 c1 (by norm_num) t01
 --> u : g ‖y - P 0‖ + g ‖y - P 1‖ ≤ g 0.98 + g (3.72 - 0.98)
 unfold g at *
 --> p0 : 1 / (1 + ‖y - P 0‖) + 1 / (1 + ‖y - P 1‖) ≤ 1 / (1 + 0) + 1 / (1 + (3.72 - 0))
 --> p2 : 1 / (1 + ‖y - P 2‖) + 1 / (1 + ‖y - P 5‖) ≤ 1 / (1 + 0) + 1 / (1 + (4.05 - 0))
 --> p3 : 1 / (1 + ‖y - P 3‖) + 1 / (1 + ‖y - P 6‖) ≤ 1 / (1 + 0) + 1 / (1 + (9.7 - 0))
 --> p4 : 1 / (1 + ‖y - P 4‖) + 1 / (1 + ‖y - P 7‖) ≤ 1 / (1 + 0) + 1 / (1 + (9.7 - 0))
 --> u : 1 / (1 + ‖y - P 0‖) + 1 / (1 + ‖y - P 1‖) ≤ 1 / (1 + 0.98) + 1 / (1 + (3.72 - 0.98))
 --> ⊢ 4 * (1 / (1 + ‖y - P 0‖)) + 4 * (1 / (1 + ‖y - P 1‖)) + 1 / (1 + ‖y - P 2‖) + 1 / (1 + ‖y - P 3‖) + 1 / (1 + ‖y - P 4‖) + 1 / (1 + ‖y - P 5‖) + 1 / (1 + ‖y - P 6‖) + 1 / (1 + ‖y - P 7‖) ≤ 6.54
 linarith only [u,p2,p3,p4]
abbrev X := Fin 12 → Space
instance : (volume:Measure X).IsAddHaarMeasure := Measure.pi.isAddHaarMeasure _
def v (i:Fin 12) (k:Fin 3) : X := Pi.single i (EuclideanSpace.single k 1)
def r (e:ℝ) (y:Space) (a:Fin 8) := √(∑ k,(y k-P a k)^2+e)
lemma rp {e} (h:0<e) (y a) : 0<r e y a := by unfold r; /-> ⊢ 0 < √(∑ k, (y.ofLp k - (P a).ofLp k) ^ 2 + e) -/ positivity
lemma r0 (y a) : r 0 y a=‖y-P a‖ := by simp [r,EuclideanSpace.norm_eq]
def f (e y a k) := (y k-P a k)/(r e y a*(1+r e y a))
def df (e y a k) := 1/(r e y a*(1+r e y a))-(y k-P a k)^2*((1+2*r e y a)/(r e y a^3*(1+r e y a)^2))
lemma rc {e} (h:0<e) (i a) : ContDiff ℝ 1 fun x:X=>r e (x i) a :=
 ContDiff.sqrt (by fun_prop) (fun x=>by positivity)
lemma fd {e} (h:0<e) (x:X) (i a k) : HasDerivAt (fun t:ℝ=>f e ((x+t•v i k) i) a k) (df e (x i) a k) 0 := by
 have p := rp h (x i) a
 --> p : 0 < r e (x i) a
 have A (j) : HasDerivAt (fun t:ℝ=>(x+t•v i k) i j-P a j) (v i k i j) 0 :=
  ((hasDerivAt_mul_const (v i k i j)).const_add (x i j)).sub_const _
 have B : HasDerivAt (fun t:ℝ=>r e ((x+t•v i k) i) a) ((x i k-P a k)/r e (x i) a) 0 := by
  refine (((HasDerivAt.fun_sum (u:=univ) fun j _=>(A j).fun_pow 2).add_const e).sqrt (by positivity)).congr_deriv ?_
  --> ⊢ (∑ i_1, ↑2 * (((x + 0 • v i k) i).ofLp i_1 - (P a).ofLp i_1) ^ (2 - 1) * (v i k i).ofLp i_1) / (2 * √(∑ i_1, (((x + 0 • v i k) i).ofLp i_1 - (P a).ofLp i_1) ^ 2 + e)) = ((x i).ofLp k - (P a).ofLp k) / r e (x i) a
  simp [v,r,mul_div_mul_left]
 refine ((A k).fun_div (B.fun_mul (B.const_add 1)) (by simp only [zero_smul,add_zero]; positivity)).congr_deriv ?_
 --> ⊢ ((v i k i).ofLp k * (r e ((x + 0 • v i k) i) a * (1 + r e ((x + 0 • v i k) i) a)) - (((x + 0 • v i k) i).ofLp k - (P a).ofLp k) * (((x i).ofLp k - (P a).ofLp k) / r e (x i) a * (1 + r e ((x + 0 • v i k) i) a) + r e ((x + 0 • v i k) i) a * (((x i).ofLp k - (P a).ofLp k) / r e (x i) a))) / (r e ((x + 0 • v i k) i) a * (1 + r e ((x + 0 • v i k) i) a)) ^ 2 = df e (x i) a k
 simp [v,df]; field_simp; /-> ⊢ r e (x i) a ^ 2 * (1 + r e (x i) a) - ((x i).ofLp k - (P a).ofLp k) ^ 2 * (1 + r e (x i) a + r e (x i) a) = r e (x i) a ^ 2 * (1 + r e (x i) a) - ((x i).ofLp k - (P a).ofLp k) ^ 2 * (1 + r e (x i) a * 2) -/ ring
lemma pw {e} (h:0<e) (y) : 2*∑ a,Z a/r e y a-62.4≤∑ k,((∑ a,Z a*df e y a k)-(∑ a,Z a*f e y a k)^2) := by
 have l (a) : ‖y-P a‖≤r e y a := by rw [←r0]; unfold r; /-> ⊢ √(∑ k, (y.ofLp k - (P a).ofLp k) ^ 2 + 0) ≤ √(∑ k, (y.ofLp k - (P a).ofLp k) ^ 2 + e) -/ gcongr
 have A (a) : 2*(Z a/r e y a)-3*(Z a*g ‖y-P a‖)≤∑ k,Z a*df e y a k := by
  have p := rp h y a
  --> p : 0 < r e y a
  have s : ∑ k,(y k-P a k)^2=r e y a^2-e := by rw [r,Real.sq_sqrt (by positivity)]; /-> ⊢ ∑ k, (y.ofLp k - (P a).ofLp k) ^ 2 = ∑ k, (y.ofLp k - (P a).ofLp k) ^ 2 + e - e -/ ring
  have m := gm _ _ (norm_nonneg _) (l a)
  --> m : g (r e y a) ≤ g ‖y - P a‖
  have : 2/r e y a-3*g (r e y a)≤∑ k,df e y a k := by
   simp only [df,sum_sub_distrib,←sum_mul,s]
   --> ⊢ 2 / r e y a - 3 * g (r e y a) ≤ ∑ x, 1 / (r e y a * (1 + r e y a)) - (r e y a ^ 2 - e) * ((1 + 2 * r e y a) / (r e y a ^ 3 * (1 + r e y a) ^ 2))
   generalize r e y a=t at p
   --> t : ℝ;  p : 0 < t
   --> ⊢ 2 / t - 3 * g t ≤ ∑ x, 1 / (t * (1 + t)) - (t ^ 2 - e) * ((1 + 2 * t) / (t ^ 3 * (1 + t) ^ 2))
   apply le_of_sub_nonneg
   --> ⊢ 0 ≤ ∑ x, 1 / (t * (1 + t)) - (t ^ 2 - e) * ((1 + 2 * t) / (t ^ 3 * (1 + t) ^ 2)) - (2 / t - 3 * g t)
   convert (by positivity : 0≤t/(1+t)^2+e*(1+2*t)/(t^3*(1+t)^2)) using 1 <;> try rfl
   --> ⊢ … = t / (1 + t) ^ 2 + e * (1 + 2 * t) / (t ^ 3 * (1 + t) ^ 2)
   simp [g]; field_simp; /-> ⊢ 3 * t ^ 2 * (1 + t) - (t ^ 2 - e) * (1 + t * 2) - t ^ 2 * (1 + t) * ((1 + t) * 2 - 3 * t) = t ^ 4 + e * (1 + t * 2) -/ ring
  rw [←mul_sum]
  --> ⊢ 2 * (Z a / r e y a) - 3 * (Z a * g ‖y - P a‖) ≤ Z a * ∑ i, df e y a i
  linear_combination mul_le_mul_of_nonneg_left this (zp a)+3*mul_le_mul_of_nonneg_left m (zp a)
 have B : ‖∑ a,Z a•(r e y a*(1+r e y a))⁻¹•(y-P a)‖≤6.54 := by
  refine (norm_sum_le_of_le _ fun a _=>?_).trans (geo y)
  --> a : Fin 8;  x✝ : a ∈ univ  ⊢ ‖Z a • (r e y a * (1 + r e y a))⁻¹ • (y - P a)‖ ≤ Z a * g ‖y - P a‖
  have p := rp h y a
  --> p : 0 < r e y a
  have z := zp a
  --> z : 0 ≤ Z a
  rw [norm_smul_of_nonneg z,norm_smul_of_nonneg (by positivity)]
  --> ⊢ Z a * ((r e y a * (1 + r e y a))⁻¹ * ‖y - P a‖) ≤ Z a * g ‖y - P a‖
  refine mul_le_mul_of_nonneg_left (le_trans ?_ (gm _ _ (norm_nonneg _) (l a))) z
  --> ⊢ (r e y a * (1 + r e y a))⁻¹ * ‖y - P a‖ ≤ g (r e y a)
  unfold g; field_simp; /-> ⊢ ‖y - P a‖ ≤ r e y a -/ exact l a
 have C : ∑ k,(∑ a,Z a*f e y a k)^2≤6.54^2 := by
  refine le_trans (le_of_eq ?_) (pow_le_pow_left₀ (norm_nonneg _) B 2)
  --> ⊢ ∑ k, (∑ a, Z a * f e y a k) ^ 2 = ‖∑ a, Z a • (r e y a * (1 + r e y a))⁻¹ • (y - P a)‖ ^ 2
  rw [EuclideanSpace.norm_sq_eq]; /-> ⊢ ∑ k, (∑ a, Z a * f e y a k) ^ 2 = ∑ i, ‖(∑ a, Z a • (r e y a * (1 + r e y a))⁻¹ • (y - P a)).ofLp i‖ ^ 2 -/ simp [f,div_eq_inv_mul]
 have D := sum_le_sum (s:=univ) fun a _=>A a
 --> D : ∑ i, (2 * (Z i / r e y i) - 3 * (Z i * g ‖y - P i‖)) ≤ ∑ i, ∑ k, Z i * df e y i k
 rw [sum_comm,sum_sub_distrib,←mul_sum,←mul_sum] at D
 --> D : 2 * ∑ i, Z i / r e y i - 3 * ∑ i, Z i * g ‖y - P i‖ ≤ ∑ y_1, ∑ x, Z x * df e y x y_1
 rw [sum_sub_distrib]; /-> ⊢ 2 * ∑ a, Z a / r e y a - 62.4 ≤ ∑ x, ∑ a, Z a * df e y a x - ∑ x, (∑ a, Z a * f e y a x) ^ 2 -/ linarith [geo y]
abbrev M := molecule 12 6 nuclei
abbrev R := nuclearRepulsion nuclei
def K (u:X→ℝ) (x:X) := ∑ i,∑ k,fderiv ℝ u x (v i k)^2/2
def A (e:ℝ) (x:X) := ∑ i,∑ a,Z a/r e (x i) a
def W (x:X) := ∑ i,∑ j∈Iio i,1/‖x i-x j‖
lemma ap (e x) (t:ℝ) : 0≤A e x*t^2 := mul_nonneg (sum_nonneg fun _ _=>sum_nonneg fun a _=>div_nonneg (zp a) (Real.sqrt_nonneg _)) (sq_nonneg _)
def E (u:X→ℝ) (x:X) := K u x+R*u x^2-A 0 x*u x^2+W x*u x^2
lemma en (u) : M.energy u=∫ x,E u x := by
 have h (y:Space) : (nuclei.map fun n=>n.1/‖y-n.2‖).sum=∑ a,Z a/r 0 y a := by
  simp [r0,nuclei,Fin.sum_univ_succ,Z,P]
 unfold Particles.energy; congr 1; ext x
 --> x : Fin 12 → Space  ⊢ kinetic M.mass u x + M.potential x * u x ^ 2 = E u x
 simp only [M,molecule,kinetic,coulomb,h,E,K,A,W,v,mul_one,sum_sub_distrib]; /-> ⊢ ∑ x_1, ∑ x_2, (fderiv ℝ u x) (Pi.single x_1 (EuclideanSpace.single x_2 1)) ^ 2 / 2 + (∑ x_1, ∑ j < x_1, 1 / ‖x x_1 - x j‖ - ∑ x_1, ∑ a, Z a / r 0 (x x_1) a + nuclearRepulsion nuclei) * u x ^ 2 = ∑ i, ∑ k, (fderiv ℝ u x) (Pi.single i (EuclideanSpace.single k 1)) ^ 2 / 2 + R * u x ^ 2 - (∑ x_1, ∑ a, Z a / r 0 (x x_1) a) * u x ^ 2 + (∑ x_1, ∑ j < x_1, 1 / ‖x x_1 - x j‖) * u x ^ 2 -/ ring
section
variable {u:X→ℝ} (H:M.IsState u)
include H
lemma ii {w:X→ℝ} (c:Continuous w) : Integrable fun x=>w x*u x^2 :=
 (c.mul (H.1.continuous.pow 2)).integrable_of_hasCompactSupport (H.2.1.mono (by intro x h k; simp [k] at h))
lemma i2 : Integrable fun x=>u x^2 := by simpa using ii H (continuous_const (y:=1))
lemma dc (w) : Continuous fun x=>fderiv ℝ u x w := (H.1.continuous_fderiv (by simp)).clm_apply continuous_const
lemma di (w) : Integrable fun x=>fderiv ℝ u x w^2/2 :=
 (((dc H w).pow 2).div_const 2).integrable_of_hasCompactSupport ((H.2.1.fderiv ℝ).mono (by intro x h k; simp [k] at h))
lemma ki : Integrable (K u) := integrable_finset_sum _ fun _ _=>integrable_finset_sum _ fun _ _=>di H _
omit H in
def J (w:X→ℝ) (c:ℝ) := Integrable w ∧ ∫ x,w x=c
omit H in
lemma J.add {a b c d} (h:J a c) (k:J b d) : J (fun x=>a x+b x) (c+d) := ⟨h.1.add k.1,by rw [integral_add h.1 k.1,h.2,k.2]⟩
omit H in
lemma J.mul {a c} (h:J a c) (t:ℝ) : J (fun x=>t*a x) (t*c) := ⟨h.1.const_mul t,by rw [integral_const_mul,h.2]⟩
omit H in
lemma js {n} {w:Fin n→X→ℝ} (h:∀ i,J (w i) 0) : J (fun x=>∑ i,w i x) 0 :=
 ⟨integrable_finset_sum _ fun i _=>(h i).1,by rw [integral_finset_sum _ fun i _=>(h i).1]; /-> ⊢ ∑ i, ∫ (a : X), w i a = 0 -/ exact sum_eq_zero fun i _=>(h i).2⟩
lemma jk : J (K u) (∫ x,K u x) := ⟨ki H,rfl⟩
lemma ju : J (fun x=>u x^2) 1 := ⟨i2 H,H.2.2.2⟩
lemma ibp {F:X→ℝ} (c:ContDiff ℝ 1 F) (w) : ∃ b,J b 0 ∧ ∀ x,(fderiv ℝ F x w-F x^2)*(u x^2/2)≤fderiv ℝ u x w^2/2+b x := by
 have a := ii H ((c.continuous_fderiv (by simp)).clm_apply (continuous_const (y:=w)))
 --> a : Integrable (fun x => (fderiv ℝ F x) w * u x ^ 2) volume
 have D := H.1.differentiable (by simp)
 --> D : Differentiable ℝ u
 have e (x) : fderiv ℝ (fun x=>u x^2) x w=2*u x*fderiv ℝ u x w := by rw [((D x).hasFDerivAt.pow 2).fderiv]; /-> ⊢ ((2 • u x ^ (2 - 1)) • fderiv ℝ u x) w = 2 * u x * (fderiv ℝ u x) w -/ simp
 have b : Integrable fun x=>F x*fderiv ℝ (fun x=>u x^2) x w := by
  simp only [e]
  --> ⊢ Integrable (fun x => F x * (2 * u x * (fderiv ℝ u x) w)) volume
  exact (c.continuous.mul ((H.1.continuous.const_mul 2).mul (dc H w))).integrable_of_hasCompactSupport (H.2.1.mono (by intro x h k; /-> x : Fin 12 → Space;  h : x ∈ Function.support (F * ((fun x => 2 * u x) * fun x => (fderiv ℝ u x) w));  k : u x = 0  ⊢ False -/ simp [k] at h))
 have d := c.differentiable (by simp)
 --> d : Differentiable ℝ F
 have z := integral_mul_fderiv_eq_neg_fderiv_mul_of_integrable a b (ii H c.continuous) (fun x _=>d x) (fun x _=>(D x).pow 2)
 --> z : ∫ (x : X), F x * (fderiv ℝ (fun x => u x ^ 2) x) w = -∫ (x : X), (fderiv ℝ F x) w * u x ^ 2
 have j := (J.add ⟨b,z⟩ ⟨a,rfl⟩).mul (1/2)
 --> j : J (fun x => 1 / 2 * (F x * (fderiv ℝ (fun x => u x ^ 2) x) w + (fderiv ℝ F x) w * u x ^ 2)) (1 / 2 * ((-∫ (x : X), (fderiv ℝ F x) w * u x ^ 2) + ∫ (x : X), (fderiv ℝ F x) w * u x ^ 2))
 rw [neg_add_cancel,mul_zero] at j
 --> j : J (fun x => 1 / 2 * (F x * (fderiv ℝ (fun x => u x ^ 2) x) w + (fderiv ℝ F x) w * u x ^ 2)) 0
 refine ⟨_,j,fun x=>?_⟩
 --> x : X
 --> ⊢ … ≤ (fderiv ℝ u x) w ^ 2 / 2 + 1 / 2 * (F x * (fderiv ℝ (fun x => u x ^ 2) x) w + (fderiv ℝ F x) w * u x ^ 2)
 simp only [e]; /-> ⊢ … ≤ (fderiv ℝ u x) w ^ 2 / 2 + 1 / 2 * (F x * (2 * u x * (fderiv ℝ u x) w) + (fderiv ℝ F x) w * u x ^ 2) -/ nlinarith [sq_nonneg (F x*u x+fderiv ℝ u x w)]
lemma reg {e} (h:0<e) : ∫⁻ x,ENNReal.ofReal (A e x*u x^2)≤ENNReal.ofReal ((∫ x,K u x)+374.4) := by
 have c (i k) : ContDiff ℝ 1 fun x:X=>∑ a,Z a*f e (x i) a k :=
  ContDiff.sum fun a _=>contDiff_const.mul (ContDiff.div (by fun_prop) ((rc h i a).mul (contDiff_const.add (rc h i a))) fun x=>by have := rp h (x i) a; /-> i : Fin 12;  k : Fin 3;  a : Fin 8;  x✝ : a ∈ univ;  x : X;  this : 0 < r e (x i) a  ⊢ r e (x i) a * (1 + r e (x i) a) ≠ 0 -/ positivity)
 have d (i k x) : fderiv ℝ (fun x:X=>∑ a,Z a*f e (x i) a k) x (v i k)=∑ a,Z a*df e (x i) a k :=
  HasDerivAt.unique (((c i k).differentiable (by simp) x).hasFDerivAt.hasLineDerivAt (v i k)) (HasDerivAt.fun_sum fun a _=>(fd h x i a k).const_mul (Z a))
 choose b j l using fun i k=>ibp H (c i k) (v i k)
 --> b : Fin 12 → Fin 3 → X → ℝ;  j : ∀ (i : Fin 12) (k : Fin 3), J (b i k) 0
 --> l : ∀ (i : Fin 12) (k : Fin 3) (x : X), ((fderiv ℝ (fun x => ∑ a, Z a * f e (x i) a k) x) (v i k) - (∑ a, Z a * f e (x i) a k) ^ 2) * (u x ^ 2 / 2) ≤ (fderiv ℝ u x) (v i k) ^ 2 / 2 + b i k x
 simp only [d] at l
 --> l : ∀ (i : Fin 12) (k : Fin 3) (x : X), (∑ a, Z a * df e (x i) a k - (∑ a, Z a * f e (x i) a k) ^ 2) * (u x ^ 2 / 2) ≤ …
 have j := ((jk H).add ((ju H).mul 374.4)).add (js fun i=>js (j i))
 --> j : J (fun x => K u x + 374.4 * u x ^ 2 + ∑ i, ∑ i_1, b i i_1 x) ((∫ (x : X), K u x) + 374.4 * 1 + 0)
 have p (x) : A e x*u x^2≤K u x+374.4*u x^2+∑ i,∑ k,b i k x := by
  have a := sum_le_sum (s:=univ) fun i _=>sum_le_sum (s:=univ) fun k _=>l i k x
  --> a : ∑ i, ∑ i_1, (∑ a, Z a * df e (x i) a i_1 - (∑ a, Z a * f e (x i) a i_1) ^ 2) * (u x ^ 2 / 2) ≤ ∑ i, ∑ i_1, ((fderiv ℝ u x) (v i i_1) ^ 2 / 2 + b i i_1 x)
  simp only [←sum_mul,sum_add_distrib] at a
  --> a : (∑ i, ∑ i_1, …) * (u x ^ 2 / 2) ≤ ∑ x_1, ∑ x_2, (fderiv ℝ u x) (v x_1 x_2) ^ 2 / 2 + ∑ x_1, ∑ x_2, b x_1 x_2 x
  have q := sum_le_sum (s:=univ) fun i _=>pw h (x i)
  --> q : ∑ i, (2 * ∑ a, Z a / r e (x i) a - 62.4) ≤ ∑ i, ∑ k, (∑ a, Z a * df e (x i) a k - (∑ a, Z a * f e (x i) a k) ^ 2)
  rw [sum_sub_distrib,←mul_sum,sum_const,card_univ,Fintype.card_fin,nsmul_eq_mul] at q
  --> q : 2 * ∑ i, ∑ a, Z a / r e (x i) a - ↑12 * 62.4 ≤ …
  have := (mul_le_mul_of_nonneg_right q (by positivity)).trans a
  --> this : (2 * ∑ i, ∑ a, Z a / r e (x i) a - ↑12 * 62.4) * (u x ^ 2 / 2) ≤ ∑ x_1, ∑ x_2, (fderiv ℝ u x) (v x_1 x_2) ^ 2 / 2 + ∑ x_1, ∑ x_2, b x_1 x_2 x
  push_cast at this
  --> this : (2 * ∑ i, ∑ a, Z a / r e (x i) a - 12 * 62.4) * (u x ^ 2 / 2) ≤ …
  unfold A K; /-> ⊢ (∑ i, ∑ a, Z a / r e (x i) a) * u x ^ 2 ≤ ∑ i, ∑ k, (fderiv ℝ u x) (v i k) ^ 2 / 2 + 374.4 * u x ^ 2 + ∑ i, ∑ k, b i k x -/ linarith
 rw [add_zero,mul_one] at j
 --> j : J (fun x => K u x + 374.4 * u x ^ 2 + ∑ i, ∑ i_1, b i i_1 x) ((∫ (x : X), K u x) + 374.4)
 rw [←j.2,ofReal_integral_eq_lintegral_ofReal j.1 (.of_forall fun x=>(ap _ _ _).trans (p x))]
 --> ⊢ … ≤ ∫⁻ (x : X), ENNReal.ofReal (K u x + 374.4 * u x ^ 2 + ∑ i, ∑ i_1, b i i_1 x)
 exact lintegral_mono fun x=>ENNReal.ofReal_le_ofReal (p x)
lemma att : ∃ c,J (fun x=>A 0 x*u x^2) c ∧ c≤(∫ x,K u x)+374.4 := by
 have um := H.1.continuous.measurable
 --> um : Measurable u
 have m (e) : Measurable fun x=>A e x*u x^2 := by unfold A r; /-> ⊢ Measurable fun x => (∑ i, ∑ a, Z a / √(∑ k, ((x i).ofLp k - (P a).ofLp k) ^ 2 + e)) * u x ^ 2 -/ fun_prop
 have n : ∀ᵐ x:X,∀ i a,x i≠P a := ae_all_iff.2 fun i=>ae_all_iff.2 fun a=>Measure.ae_eval_ne (fun _:Fin 12=>(volume:Measure Space)) i (P a)
 have L : ∫⁻ x,ENNReal.ofReal (A 0 x*u x^2)≤ENNReal.ofReal ((∫ x,K u x)+374.4) := by
  refine le_trans (le_of_eq (lintegral_congr_ae ?_)) ((lintegral_liminf_le (u:=atTop) fun k:ℕ=>(m (1/(k+1))).ennreal_ofReal).trans (liminf_le_of_frequently_le' (.of_forall fun k=>reg H (by positivity))))
  --> ⊢ (fun x => ENNReal.ofReal (A 0 x * u x ^ 2)) =ᵐ[volume] fun a => liminf (fun i => ENNReal.ofReal (A (1 / (↑i + 1)) a * u a ^ 2)) atTop
  filter_upwards [n] with x hx
  --> x : X;  hx : ∀ (i : Fin 12) (a : Fin 8), x i ≠ P a
  --> ⊢ ENNReal.ofReal (A 0 x * u x ^ 2) = liminf (fun i => ENNReal.ofReal (A (1 / (↑i + 1)) x * u x ^ 2)) atTop
  have c : Tendsto (fun e=>A e x) (𝓝 0) (𝓝 (A 0 x)) :=
   tendsto_finset_sum _ fun i _=>tendsto_finset_sum _ fun a _=>tendsto_const_nhds.div (Continuous.tendsto (by unfold r; fun_prop) 0) (by simpa [r0,sub_eq_zero] using hx i a)
  exact (ENNReal.tendsto_ofReal ((c.comp tendsto_one_div_add_atTop_nhds_zero_nat).mul_const _)).liminf_eq.symm
 have p : 0≤ᵐ[volume] fun x=>A 0 x*u x^2 := .of_forall fun x=>ap _ _ _
 have i : Integrable fun x=>A 0 x*u x^2 := ⟨(m 0).aestronglyMeasurable,(hasFiniteIntegral_iff_ofReal p).2 (L.trans_lt ENNReal.ofReal_lt_top)⟩
 rw [←ofReal_integral_eq_lintegral_ofReal i p,ENNReal.ofReal_le_ofReal_iff (by unfold K; positivity)] at L
 --> L : ∫ (x : X), A 0 x * u x ^ 2 ≤ (∫ (x : X), K u x) + 374.4
 exact ⟨_,⟨i,rfl⟩,L⟩
lemma low (h:21.25≤R) : -353.15≤M.energy u := by
 rw [en]
 --> ⊢ -353.15 ≤ ∫ (x : X), E u x
 by_cases i:Integrable (E u)
 --> i : Integrable (E u) volume
 · obtain ⟨c,a,l⟩ := att H
   --> c : ℝ;  a : J (fun x => A 0 x * u x ^ 2) c;  l : c ≤ (∫ (x : X), K u x) + 374.4
   have j := ((jk H).add ((ju H).mul R)).add (a.mul (-1))
   --> j : J (fun x => K u x + R * u x ^ 2 + -1 * (A 0 x * u x ^ 2)) ((∫ (x : X), K u x) + R * 1 + -1 * c)
   have := integral_mono j.1 i fun x=>by
    --> x : X  ⊢ K u x + R * u x ^ 2 + -1 * (A 0 x * u x ^ 2) ≤ E u x
    have : 0≤W x*u x^2 := by unfold W; /-> ⊢ 0 ≤ (∑ i, ∑ j < i, 1 / ‖x i - x j‖) * u x ^ 2 -/ positivity
    simp only [E]; /-> ⊢ K u x + R * u x ^ 2 + -1 * (A 0 x * u x ^ 2) ≤ K u x + R * u x ^ 2 - A 0 x * u x ^ 2 + W x * u x ^ 2 -/ linarith
   --> this : ∫ (x : X), K u x + R * u x ^ 2 + -1 * (A 0 x * u x ^ 2) ≤ ∫ (x : X), E u x
   rw [j.2] at this; /-> this : (∫ (x : X), K u x) + R * 1 + -1 * c ≤ ∫ (x : X), E u x -/ linarith
 --> i : ¬Integrable (E u) volume
 · rw [integral_undef i]; /-> ⊢ -353.15 ≤ 0 -/ norm_num
lemma upp (h:R≤21.35) : ∃ w,M.IsState w ∧ M.energy w<21.36 := by
 by_contra! C
 --> C : ∀ (w : (Fin 12 → Space) → ℝ), M.IsState w → 21.36 ≤ M.energy w  ⊢ False
 have I (w) (s:M.IsState w) : Integrable (E w) := by
  by_contra i
  --> i : ¬Integrable (E w) volume  ⊢ False
  have := C w s
  --> this : 21.36 ≤ M.energy w
  rw [en,integral_undef i] at this; /-> this : 21.36 ≤ 0 -/ norm_num at this
 obtain ⟨_,a,-⟩ := att H
 --> w✝ : ℝ;  a : J (fun x => A 0 x * u x ^ 2) w✝
 have wi : Integrable fun x=>W x*u x^2 := ((I u H).sub (((jk H).add ((ju H).mul R)).1.sub a.1)).congr (.of_forall fun x=>by simp [E])
 have ev : ∀ᶠ t:ℝ in 𝓝 0,t^2*(∫ x,K u x)+R*1+t*(∫ x,W x*u x^2)<21.36 :=
  ContinuousAt.eventually_lt (by fun_prop) continuousAt_const (by simp; /-> ⊢ R < 21.36 -/ linarith)
 obtain ⟨t,p,l⟩ := ev.exists_gt
 --> t : ℝ;  p : 0 < t;  l : (t ^ 2 * ∫ (x : X), K u x) + R * 1 + t * ∫ (x : X), W x * u x ^ 2 < 21.36
 have S {b c} (j:J b c) : J (fun x=>t^36*b (t•x)) c := by
  refine ⟨(j.1.comp_smul p.ne').const_mul _,?_⟩
  --> ⊢ ∫ (x : X), (fun x => t ^ 36 * b (t • x)) x = c
  have : Module.finrank ℝ X=36 := by simp [Module.finrank_pi_fintype]
  rw [integral_const_mul,Measure.integral_comp_smul,this,j.2,abs_of_pos (by positivity),smul_eq_mul]; /-> ⊢ t ^ 36 * ((t ^ 36)⁻¹ * c) = c -/ field_simp
 let w := fun x:X=>t^18*u (t•x)
 have s : M.IsState w := by
  refine ⟨contDiff_const.mul (H.1.comp (contDiff_const_smul t)),(H.2.1.comp_smul p.ne').mul_left,fun i j a b x=>?_,?_⟩
  --> i j : Fin 12;  a : i ≠ j;  b : ↑i < 6 ↔ ↑j < 6;  x : Fin 12 → Space
  --> ⊢ w (x ∘ ⇑(Equiv.swap i j)) = -w x
  · exact (congrArg (t^18*·) (H.2.2.1 i j a b (t•x))).trans (mul_neg _ _)
  --> ⊢ ∫ (x : Fin 12 → Space), w x ^ 2 = 1
  · simpa only [w,mul_pow,←pow_mul] using (S (ju H)).2
 have d (x y) : fderiv ℝ w x y=t^19*fderiv ℝ u (t•x) y := by
  have : HasFDerivAt w _ x := ((H.1.differentiable (by simp) (t•x)).hasFDerivAt.comp x ((hasFDerivAt_id (𝕜:=ℝ) x).const_smul t)).const_mul (t^18)
  --> this : HasFDerivAt w (t ^ 18 • fderiv ℝ u (t • x) ∘SL (t • ContinuousLinearMap.id ℝ X)) x
  rw [this.fderiv]; simp; /-> ⊢ t ^ 18 * (t * (fderiv ℝ u (t • x)) y) = t ^ 19 * (fderiv ℝ u (t • x)) y -/ ring
 have j := S ((((jk H).mul (t^2)).add ((ju H).mul R)).add (J.mul ⟨wi,rfl⟩ t))
 --> j : J (fun x => t ^ 36 * (t ^ 2 * K u (t • x) + R * u (t • x) ^ 2 + t * (W (t • x) * u (t • x) ^ 2))) ((t ^ 2 * ∫ (x : X), K u x) + R * 1 + t * ∫ (x : X), W x * u x ^ 2)
 have := integral_mono (I w s) j.1 fun x=>by
  --> x : X  ⊢ E w x ≤ t ^ 36 * (t ^ 2 * K u (t • x) + R * u (t • x) ^ 2 + t * (W (t • x) * u (t • x) ^ 2))
  have a : K w x=t^38*K u (t•x) := by simp only [K,d,mul_sum,mul_pow,←pow_mul,mul_div_assoc]
  have b : W x=t*W (t•x) := by
   simp only [W,mul_sum,Pi.smul_apply,←smul_sub,norm_smul_of_nonneg p.le,←mul_div_assoc,mul_div_mul_left _ _ p.ne']
  have := ap 0 x (t^18*u (t•x))
  --> this : 0 ≤ A 0 x * (t ^ 18 * u (t • x)) ^ 2
  rw [E,a,b]; simp only [w]; /-> ⊢ t ^ 38 * K u (t • x) + R * (t ^ 18 * u (t • x)) ^ 2 - A 0 x * (t ^ 18 * u (t • x)) ^ 2 + t * W (t • x) * (t ^ 18 * u (t • x)) ^ 2 ≤ … -/ linarith
 --> this : ∫ (x : X), E w x ≤ ∫ (x : X), t ^ 36 * (t ^ 2 * K u (t • x) + R * u (t • x) ^ 2 + t * (W (t • x) * u (t • x) ^ 2))
 rw [j.2,←en] at this; /-> this : M.energy w ≤ (t ^ 2 * ∫ (x : X), K u x) + R * 1 + t * ∫ (x : X), W x * u x ^ 2 -/ linarith [C w s]
end
theorem main : Facts → Claim (-353.15) ∧ ¬Claim (21.36) := by
 intro F
 --> F : Facts
 have h : 21.25≤R ∧ R≤21.35 := by
  obtain ⟨a,b,-⟩ := F
  change (_:ℝ)≤_ at a b
  simp only [R,nuclei,nuclearRepulsion,List.map,List.sum_cons,List.sum_nil,EuclideanSpace.norm_eq,Fin.sum_univ_three,PiLp.sub_apply,Matrix.cons_val]
  norm_num [-Real.sqrt_div,-Real.sqrt_div'] at a b ⊢
  constructor <;> linarith
 have L : ∀ e∈M.energy '' {u|M.IsState u},-353.15≤e := by
  rintro _ ⟨u,H,rfl⟩; /-> u : (Fin 12 → Space) → ℝ;  H : u ∈ {u | M.IsState u}  ⊢ -353.15 ≤ M.energy u -/ exact low H h.1
 refine ⟨Real.le_sInf L (by norm_num),not_le.2 ?_⟩
 --> ⊢ quantity < 21.36
 change sInf (M.energy '' {u|M.IsState u})<_
 --> ⊢ sInf (M.energy '' {u | M.IsState u}) < 21.36
 rcases Set.eq_empty_or_nonempty {u|M.IsState u} with e|⟨u,H⟩
 --> e : {u | M.IsState u} = ∅
 · rw [e]; /-> ⊢ sInf (M.energy '' ∅) < 21.36 -/ norm_num
 --> u : (Fin 12 → Space) → ℝ;  H : u ∈ {u | M.IsState u}
 · obtain ⟨w,s,l⟩ := upp H h.2
   --> w : (Fin 12 → Space) → ℝ;  s : M.IsState w;  l : M.energy w < 21.36
   exact (csInf_le ⟨_,L⟩ ⟨w,s,rfl⟩).trans_lt l
```
